# Spontaneous magnetisation of a spin-1 ferromagnet in three dimensions: bounds proved in Lean

## Problem

In this Blume–Capel model, each site of the cubic lattice carries a spin σ that is −1, 0 or 1. A configuration has weight exp((2/3) Σ σ(x) σ(y) − Σ σ(x)²), where the first sum is over the bonds and the second over the sites. Let m(n) be the mean spin at the origin when all spins outside the cube [−n, n]³ are 1. The number is the spontaneous magnetisation: the limit of m(n), which is also its infimum.

## Result

The exact value is between 0.93159532969670404016903 and 0.93159532969670404042414. The gap is 2.7e-19 of its size. This result is probabilistic: some of the numerical facts use random numbers, and the proof shows that the chance of a false bound passing is at most 10⁻⁹.

## The claim in Lean 4

```lean
import Mathlib

namespace Problem

noncomputable section

abbrev Site := Fin 3 → ℤ

def box (n : ℕ) : Finset Site := Fintype.piFinset fun _ => Finset.Icc (-(n : ℤ)) n

def spin {n : ℕ} (σ : box n → Fin 3) (x : Site) : ℝ :=
  if h : x ∈ box n then ((σ ⟨x, h⟩).val : ℝ) - 1 else 1

/-- The first sum includes every bond that touches `box n`. -/
def weight (n : ℕ) (σ : box n → Fin 3) : ℝ :=
  Real.exp (2 / 3 * (∑ x ∈ box (n + 1), ∑ i : Fin 3, spin σ x * spin σ (x + Pi.single i 1))
    - ∑ x ∈ box n, spin σ x ^ 2)

def magnetisation (n : ℕ) : ℝ :=
  (∑ σ : box n → Fin 3, spin σ 0 * weight n σ) / ∑ σ : box n → Fin 3, weight n σ

end

end Problem

noncomputable def value : ℝ :=
  ⨅ n : ℕ, Problem.magnetisation n

def Lower (b : ℝ) : Prop := b ≤ value

def Upper (b : ℝ) : Prop := value ≤ b
```

## Numerical facts for the lower bound

The proof assumes some finite numerical facts, as the proposition `Facts`, with their definitions in the namespace `Numerics`. They were checked in ball arithmetic by a generated program, which isn't shown.

Some assertions are random. `Passes d` says that those hold for a draw `d` of independent uniform numbers, whose law is `Chance.law`. Of them, `Facts` says only that they hold with probability above 10⁻⁹.

## Proof for the lower bound

Comments that start with `-->` or `/->` are Lean's own output: what is new in the first goal and its hypotheses before the next tactic, apart from very long entries. In them, … is a subterm that hasn't changed since that goal or hypothesis was last shown.

```lean
def BC.Cap.Num.Facts : Prop :=
  (∀ «a» : ℕ, «a» < (3 : ℕ) → (∀ «s» : ℕ, «s» < (3 : ℕ) → ((0 : ℝ) < (Numerics.«cap_U» «a» «s»)))) ∧
  (∀ «k» : ℕ, «k» < Numerics.«cap_n» → (Numerics.psd Numerics.«cap_R» fun «i» «j» : ℕ => (Numerics.«cap_A» «k» «i» «j»))) ∧
  (((0 : ℕ) < Numerics.«cap_R») ∧ ((3 : ℕ) ≤ Numerics.«cap_L»)) ∧
  (∀ «k» : ℕ, «k» < Numerics.«cap_nn» → (∀ «q» : ℕ, «q» < (4 : ℕ) → (((Numerics.«cap_use» «k» «q») = (0 : ℕ)) ∨ («q» < (Numerics.«cap_nq» «k»))))) ∧
  True

theorem BC.Cap.Num.ofFacts (h : _root_.Facts) : BC.Cap.Num.Facts := ⟨h.1, h.2.1, h.2.2.1, h.2.2.2.1, trivial⟩

def BC.Deriv.Num.Facts : Prop :=
  (((0 : ℝ) < (Numerics.«cap_rad»)) ∧ ((∀ «k» : ℕ, «k» < Numerics.«cap_nn» → ((|(Numerics.«cap_s» «k»)|) < (Numerics.«cap_rad»))) ∧ (∀ «i» : ℕ, «i» < (Numerics.«cap_d» + (1 : ℕ)) → ((0 : ℝ) < (Numerics.«cap_cheb» Numerics.«cap_d» (0 : ℕ) «i»))))) ∧
  (((0 : ℕ) < … (the rest restates the numerics in Lean)

theorem BC.Deriv.Num.ofFacts (h : _root_.Facts) : BC.Deriv.Num.Facts := ⟨h.2.2.2.2.1, h.2.2.2.2.2.1, h.2.2.2.2.2.2.1, h.2.2.2.2.2.2.2.1, h.2.2.2.2.2.2.2.2.1, h.2.2.2.2.2.2.2.2.2.1, h.2.2.2.2.2.2.2.2.2.2.1, trivial⟩

def Scratch.Hand25302.Num.Facts : Prop :=
  ((0.93159532969670404016903 : ℝ) ≤ Numerics.«dv_lower») ∧
  True

theorem Scratch.Hand25302.Num.ofFacts (h : _root_.Facts) : Scratch.Hand25302.Num.Facts := ⟨h.2.2.2.2.2.2.2.2.2.2.2.1, trivial⟩

def BC.Boot.Const.Num.Facts : Prop :=
  True

theorem BC.Boot.Const.Num.ofFacts (h : _root_.Facts) : BC.Boot.Const.Num.Facts := trivial

def BC.Final.Num.Facts : Prop :=
  (((16 : ℕ) ≤ Numerics.«cap_L») ∧ (Numerics.«cap_L» ≤ (64 : ℕ))) ∧
  (((Numerics.«bt_gap» Numerics.«cap_L») ≤ Numerics.«dv_gap») ∧ (((Numerics.«bt_split» Numerics.«cap_L») ≤ Numerics.«dv_split») ∧ (((Numerics.«bt_pHi») ≤ Numerics.«dv_pHi») ∧ ((Numerics.«bt_err» Numerics.«cap_L») ≤ Numerics.«dv_err»)))) ∧
  True

theorem BC.Final.Num.ofFacts (h : _root_.Facts) : BC.Final.Num.Facts := ⟨h.2.2.2.2.2.2.2.2.2.2.2.2.1, h.2.2.2.2.2.2.2.2.2.2.2.2.2.1, trivial⟩

def BC.Boot.Fix.Num.Facts : Prop :=
  True

theorem BC.Boot.Fix.Num.ofFacts (h : _root_.Facts) : BC.Boot.Fix.Num.Facts := trivial

def BC.Small.Num.Facts : Prop :=
  (∀ «k» : ℕ, «k» < Numerics.«cap_n» → ((Numerics.«sm_ok» «k») = (1 : ℕ))) ∧
  True

theorem BC.Small.Num.ofFacts (h : _root_.Facts) : BC.Small.Num.Facts := ⟨h.2.2.2.2.2.2.2.2.2.2.2.2.2.2.1, trivial⟩

def BC.Boot.Box.Num.Facts : Prop :=
  True

theorem BC.Boot.Box.Num.ofFacts (h : _root_.Facts) : BC.Boot.Box.Num.Facts := trivial

def BC.Boot.Num.Facts : Prop :=
  (∀ «i» : ℕ, «i» < (Numerics.«bt_n») → (((2 : ℕ) ≤ (Numerics.«bt_claim» «i» (3 : ℕ))) ∧ (((Numerics.«bt_claim» «i» (3 : ℕ)) ≤ (Numerics.«bt_claim» «i» (0 : ℕ))) ∧ (((3 : ℕ) ≤ (Numerics.«bt_claim» «i» (1 : ℕ))) ∧ (((3 : ℕ) ≤ (Numerics.«bt_claim» «i» (2 : ℕ))) ∧ ((Numerics.«bt_rule» «i» (Numerics.«bt_claim» «i» (0 : ℕ)) (Numerics.«bt_claim» «i» (1 : ℕ)) (Numerics.«bt_claim» «i» (2 : ℕ)) (Numerics.«bt_claim» «i» (3 : ℕ)) (Numerics.«bt_claim» «i» (4 : ℕ))) ≤ (Numerics.«bt_U» «i»))))))) ∧
  (∀ «i» : ℕ, «i» < (49 : ℕ) → ((Numerics.«bt_final» ((16 : ℕ) + «i»)) = (1 : ℕ))) ∧
  True

theorem BC.Boot.Num.ofFacts (h : _root_.Facts) : BC.Boot.Num.Facts := ⟨h.2.2.2.2.2.2.2.2.2.2.2.2.2.2.2.1, h.2.2.2.2.2.2.2.2.2.2.2.2.2.2.2.2.1, trivial⟩

def BC.Gen.Num.Facts : Prop :=
  True

theorem BC.Gen.Num.ofFacts (h : _root_.Facts) : BC.Gen.Num.Facts := trivial

def BC.Plane.Num.Facts : Prop :=
  (((Numerics.«pl_side» (0 : ℕ) (0 : ℕ)) = (3 : ℕ)) ∧ (((Numerics.«pl_side» (0 : ℕ) (1 : ℕ)) = (3 : ℕ)) ∧ (∀ «i» : ℕ, «i» < ((Numerics.«pl_step» (0 : ℕ) (2 : ℕ)) + (1 : ℕ)) → (((Numerics.«pl_side» ((«i» - (1 : ℕ)) - (Numerics.«pl_step» «i» (2 : ℕ))) (0 : ℕ)) ≤ … (the rest restates the numerics in Lean)

theorem BC.Plane.Num.ofFacts (h : _root_.Facts) : BC.Plane.Num.Facts := ⟨h.2.2.2.2.2.2.2.2.2.2.2.2.2.2.2.2.2.1, h.2.2.2.2.2.2.2.2.2.2.2.2.2.2.2.2.2.2.1, h.2.2.2.2.2.2.2.2.2.2.2.2.2.2.2.2.2.2.2.1, h.2.2.2.2.2.2.2.2.2.2.2.2.2.2.2.2.2.2.2.2.1, h.2.2.2.2.2.2.2.2.2.2.2.2.2.2.2.2.2.2.2.2.2.1, trivial⟩

def BC.Plane.Rand.Num.Facts : Prop :=
  True

theorem BC.Plane.Rand.Num.ofFacts (h : _root_.Facts) : BC.Plane.Rand.Num.Facts := trivial

def BC.Fast.Num.Passes («draw» : Chance.Draw) : Prop :=
  ((Numerics.«fs_bad» «draw») = (0 : ℕ)) ∧
  True

def BC.Fast.Num.Facts : Prop :=
  ((1 : ℝ) / 10 ^ 9 < Chance.law.real {d | BC.Fast.Num.Passes d}) ∧
  True

theorem BC.Fast.Num.ofFacts (h : _root_.Facts) : BC.Fast.Num.Facts := ⟨h.2.2.2.2.2.2.2.2.2.2.2.2.2.2.2.2.2.2.2.2.2.2.1, trivial⟩

-- Left out here: 466 repetitive declarations (ringW, ringV, layerW, …, flip_of_projM).
section
namespace BC.Value
noncomputable section
open Matrix
variable {α : Type*} {w : α → ℝ} {B : α → α → ℝ} {φ : α → α} {b c n : ℕ} {P δ τ η ε gap split : ℝ}

/-- The transfer matrix, normalised by the free energy `P`. -/
def Tn (P : ℝ) (b c : ℕ) : Matrix (Layer b c) (Layer b c) ℝ := (Real.exp (b * c * P))⁻¹ • T3 b c

theorem Tn_pow (P : ℝ) (a : ℕ) : Tn P b c ^ a = (Real.exp (a * b * c * P))⁻¹ • T3 b c ^ a := by
  simp only [Tn, smul_pow, inv_pow, ← Real.exp_nat_mul, mul_assoc]

theorem trace_projM (a : ℕ) : (Tn P b c ^ a * projM ε b c).trace = Zsec ε a b c / Real.exp (a * b * c * P) := by
  have : (T3 b c ^ a * flipM b c).trace = ∑ σ, (T3 b c ^ a) σ (layerFlip σ) := Finset.sum_congr rfl fun _ _ => mul_flipM ..
  simp only [Tn_pow, projM, smul_mul_assoc, mul_smul_comm, mul_add, mul_one, trace_smul, trace_add, this, Zsec, smul_eq_mul]
  --> ⊢ 1 / 2 * ((Real.exp (↑a * ↑b * ↑c * P))⁻¹ * (T3 b c ^ a).trace) + 1 / 2 * (ε * ((Real.exp (↑a * ↑b * ↑c * P))⁻¹ * ∑ σ, (T3 b c ^ a) σ (layerFlip σ))) = ((T3 b c ^ a).trace + ε * ∑ σ, (T3 b c ^ a) σ (layerFlip σ)) / 2 / Real.exp (↑a * ↑b * ↑c * P)
  ring

theorem Zsec_mono {ε' : ℝ} (h : ε ≤ ε') (a b c : ℕ) : Zsec ε a b c ≤ Zsec ε' a b c := by
  have : 0 ≤ ∑ σ, (T3 b c ^ a) σ (layerFlip σ) := Finset.sum_nonneg fun _ _ => pow_apply_nonneg (fun _ _ => (T3_pos _ _).le) ..
  unfold Zsec
  --> ⊢ ((T3 b c ^ a).trace + ε * ∑ σ, (T3 b c ^ a) σ (layerFlip σ)) / 2 ≤ ((T3 b c ^ a).trace + ε' * ∑ σ, (T3 b c ^ a) σ (layerFlip σ)) / 2
  gcongr

theorem sector_Tn (hε : ε * ε = 1) (hn : n ≠ 0) (h1 : Zsec 1 n b c ≤ (1 + δ) * Real.exp (n * b * c * P))
    (h2 : (1 - τ) * Real.exp (2 * n * b * c * P) ≤ Zsec (-1) (2 * n) b c)
    (hδ : 0 ≤ δ) (hτ : 0 ≤ τ) (hη : 1.01 * (δ + τ) ≤ η) (small : η ≤ 0.001) : ∃ Λ Ω, Sector (Tn P b c) (projM ε b c) n η Λ Ω := by
  obtain ⟨e1, e2⟩ := abs_le.1 (abs_le_one_iff_mul_self_le_one.2 hε.le)
  --> e1 : -1 ≤ ε;  e2 : ε ≤ 1
  have ff : flipM b c * flipM b c = 1 := by ext σ τ; rw [mul_flipM]; /-> h2 : (1 - τ✝) * Real.exp (2 * ↑n * ↑b * ↑c * P) ≤ Zsec (-1) (2 * n) b c;  hτ : 0 ≤ τ✝;  hη : 1.01 * (δ + τ✝) ≤ η;  σ τ : Layer b c  ⊢ flipM b c σ (layerFlip τ) = 1 σ τ -/ simp [flipM, flip_flip.injective.eq_iff, one_apply]
  have ft : (flipM b c)ᵀ = flipM b c := by ext σ τ; /-> h2 : (1 - τ✝) * Real.exp (2 * ↑n * ↑b * ↑c * P) ≤ Zsec (-1) (2 * n) b c;  hτ : 0 ≤ τ✝;  hη : 1.01 * (δ + τ✝) ≤ η;  σ τ : Layer b c  ⊢ (flipM b c)ᵀ σ τ = flipM b c σ τ -/ exact if_congr (flip_flip.eq_iff.trans eq_comm) rfl rfl
  have fc : Commute (T3 b c) (flipM b c) := by
    ext σ τ
    --> h2 : (1 - τ✝) * Real.exp (2 * ↑n * ↑b * ↑c * P) ≤ Zsec (-1) (2 * n) b c;  hτ : 0 ≤ τ✝
    --> hη : 1.01 * (δ + τ✝) ≤ η;  σ τ : Layer b c  ⊢ (T3 b c * flipM b c) σ τ = (flipM b c * T3 b c) σ τ
    rw [mul_flipM]
    --> ⊢ T3 b c σ (layerFlip τ) = (flipM b c * T3 b c) σ τ
    simpa [mul_apply, flipM, flip_flip σ, T3] using (symm_flip b c).transfer (layerFlip σ) τ
  refine exists_sector ((T3_psd b c).smul (by positivity)) ?_ (by simp [projM, ft])
    ((((Commute.one_right _).add_right (fc.smul_right _)).smul_right _).smul_left _) hn ?_ ?_ hδ hτ hη small
  --> ⊢ projM ε b c * projM ε b c = projM ε b c
  · simp only [projM, smul_mul_assoc, mul_smul_comm, mul_add, add_mul, mul_one, one_mul, ff]
    --> ⊢ (1 / 2) • ((1 / 2) • (1 + ε • flipM b c) + ε • (1 / 2) • (flipM b c + ε • 1)) = (1 / 2) • (1 + ε • flipM b c)
    match_scalars <;> linarith
  --> ⊢ (Tn P b c ^ n * projM ε b c).trace ≤ 1 + δ
  · rw [trace_projM, div_le_iff₀ (Real.exp_pos _)]
    --> ⊢ Zsec ε n b c ≤ (1 + δ) * Real.exp (↑n * ↑b * ↑c * P)
    exact (Zsec_mono e2 ..).trans h1
  --> ⊢ 1 - τ ≤ (Tn P b c ^ (2 * n) * projM ε b c).trace
  · rw [trace_projM, le_div_iff₀ (Real.exp_pos _)]
    --> ⊢ (1 - τ) * Real.exp (↑(2 * n) * ↑b * ↑c * P) ≤ Zsec ε (2 * n) b c
    push_cast
    --> ⊢ (1 - τ) * Real.exp (2 * ↑n * ↑b * ↑c * P) ≤ Zsec ε (2 * n) b c
    exact h2.trans (Zsec_mono e1 ..)

structure Near (P : ℝ) (n : ℕ) (η : ℝ) (S : TwoState b c gap split) : Prop where
  small : η ≤ 0.001
  top : S.Λ₀ ≤ Real.exp (b * c * P + η / n)
  nuc₁ : Nuc (Tn P b c ^ n - (vecMulVec S.Ω₀ S.Ω₀ + vecMulVec S.Ω₁ S.Ω₁)) (2 * η)
  nuc₂ : Nuc (Tn P b c ^ n - Tn P b c ^ (2 * n)) (2 * η)

/-- Perron: the odd sector lies below the even one. -/
theorem odd_le_even {Λ₀ Λ₁ : ℝ} {Ω₀ Ω₁} (s0 : Sector (Tn P b c) (projM 1 b c) n η Λ₀ Ω₀)
    (s1 : Sector (Tn P b c) (projM (-1) b c) n η Λ₁ Ω₁) (hη : η ≤ 1) : Λ₁ ≤ Λ₀ := by
  set v : Layer b c → ℝ := fun σ => |Ω₁ σ|
  have mem : projM 1 b c *ᵥ v = v := by
    have : flipM b c *ᵥ v = v := by ext σ; /-> σ : Layer b c  ⊢ (flipM b c *ᵥ v) σ = v σ -/ simp [mulVec, dotProduct, flipM, v, flip_of_projM (by norm_num) s1.mem]
    simp only [projM, smul_mulVec, add_mulVec, one_mulVec, this]
    --> ⊢ (1 / 2) • (v + 1 • v) = v
    module
  have unit : v ⬝ᵥ v = 1 := by simpa [dotProduct, v] using s1.unit
  have h1 : Ω₁ ⬝ᵥ Tn P b c *ᵥ Ω₁ ≤ v ⬝ᵥ Tn P b c *ᵥ v := by
    simp only [dotProduct, mulVec, Finset.mul_sum]
    --> ⊢ ∑ x, ∑ i, Ω₁ x * (Tn P b c x i * Ω₁ i) ≤ ∑ x, ∑ i, v x * (Tn P b c x i * v i)
    refine Finset.sum_le_sum fun σ _ => Finset.sum_le_sum fun τ _ => (le_abs_self _).trans_eq ?_
    --> σ : Layer b c;  x✝¹ : σ ∈ Finset.univ;  τ : Layer b c;  x✝ : τ ∈ Finset.univ
    --> ⊢ |Ω₁ σ * (Tn P b c σ τ * Ω₁ τ)| = v σ * (Tn P b c σ τ * v τ)
    simp [v, Tn, abs_of_pos (T3_pos σ τ)]
  have sym : Ω₀ ⬝ᵥ Tn P b c *ᵥ v = Λ₀ * (v ⬝ᵥ Ω₀) := by
    rw [dotProduct_mulVec, ← mulVec_transpose, show (Tn P b c)ᵀ = Tn P b c from (T3_isSymm b c).smul _, s0.eig,
      smul_dotProduct, dotProduct_comm, smul_eq_mul]
  have h2 := s0.rest 1 zero_le_one (by simpa) (v - (v ⬝ᵥ Ω₀) • Ω₀) (by simp [s0.unit])
  --> h2 : (v - (v ⬝ᵥ Ω₀) • Ω₀) ⬝ᵥ Tn P b c *ᵥ projM 1 b c *ᵥ (v - (v ⬝ᵥ Ω₀) • Ω₀) ≤ 1 * Λ₀ * (v - (v ⬝ᵥ Ω₀) • Ω₀) ⬝ᵥ projM 1 b c *ᵥ (v - (v ⬝ᵥ Ω₀) • Ω₀)
  simp only [mulVec_sub, mulVec_smul, mem, s0.mem, s0.eig, s1.eig, sub_dotProduct, dotProduct_sub, smul_dotProduct,
    dotProduct_smul, smul_eq_mul, unit, s0.unit, s1.unit, sym, dotProduct_comm Ω₀ v] at h1 h2
  --> h1 : Λ₁ * 1 ≤ v ⬝ᵥ Tn P b c *ᵥ v
  --> h2 : v ⬝ᵥ Tn P b c *ᵥ v - v ⬝ᵥ Ω₀ * (Λ₀ * v ⬝ᵥ Ω₀) - v ⬝ᵥ Ω₀ * (Λ₀ * (v ⬝ᵥ Ω₀ - v ⬝ᵥ Ω₀ * 1)) ≤ 1 * Λ₀ * (1 - v ⬝ᵥ Ω₀ * v ⬝ᵥ Ω₀ - v ⬝ᵥ Ω₀ * (v ⬝ᵥ Ω₀ - v ⬝ᵥ Ω₀ * 1))
  linarith

theorem exists_near (hn : n ≠ 0) (h1 : Zsec 1 n b c ≤ (1 + δ) * Real.exp (n * b * c * P))
    (h2 : (1 - τ) * Real.exp (2 * n * b * c * P) ≤ Zsec (-1) (2 * n) b c)
    (hδ : 0 ≤ δ) (hτ : 0 ≤ τ) (hη : 1.01 * (δ + τ) ≤ η) (small : η ≤ 0.001)
    (g0 : 0 ≤ gap) (hg : η ≤ gap ^ n) (hs : 2.1 * η ≤ n * split) : ∃ S : TwoState b c gap split, Near P n η S := …  -- left out, as it's much like another proof

/-! ### Consequences -/

variable (S : TwoState b c gap split)

theorem orth01 : S.Ω₀ ⬝ᵥ S.Ω₁ = 0 := sum_odd fun σ => by rw [S.even, S.odd, mul_neg]

theorem decompose (u : Layer b c → ℝ) : ∃ r, u = (u ⬝ᵥ S.Ω₀) • S.Ω₀ + (u ⬝ᵥ S.Ω₁) • S.Ω₁ + r ∧
    u ⬝ᵥ u = (u ⬝ᵥ S.Ω₀) ^ 2 + (u ⬝ᵥ S.Ω₁) ^ 2 + r ⬝ᵥ r ∧
    u ⬝ᵥ T3 b c *ᵥ u ≤ S.Λ₀ * (u ⬝ᵥ S.Ω₀) ^ 2 + S.Λ₁ * (u ⬝ᵥ S.Ω₁) ^ 2 + gap * S.Λ₀ * (r ⬝ᵥ r) := by
  have o1 := orth01 S
  --> o1 : S.Ω₀ ⬝ᵥ S.Ω₁ = 0
  have o2 := (dotProduct_comm _ _).trans o1
  --> o2 : S.Ω₁ ⬝ᵥ S.Ω₀ = 0
  have sym (v) : v ⬝ᵥ T3 b c *ᵥ u = u ⬝ᵥ T3 b c *ᵥ v := by
    rw [dotProduct_mulVec, ← mulVec_transpose, T3_isSymm, dotProduct_comm]
  have := S.rest (u - (u ⬝ᵥ S.Ω₀) • S.Ω₀ - (u ⬝ᵥ S.Ω₁) • S.Ω₁) (by simp [S.unit₀, o2]) (by simp [S.unit₁, o1])
  --> this : (u - (u ⬝ᵥ S.Ω₀) • S.Ω₀ - (u ⬝ᵥ S.Ω₁) • S.Ω₁) ⬝ᵥ T3 b c *ᵥ (u - (u ⬝ᵥ S.Ω₀) • S.Ω₀ - (u ⬝ᵥ S.Ω₁) • S.Ω₁) ≤ gap * S.Λ₀ * (u - (u ⬝ᵥ S.Ω₀) • S.Ω₀ - (u ⬝ᵥ S.Ω₁) • S.Ω₁) ⬝ᵥ (u - (u ⬝ᵥ S.Ω₀) • S.Ω₀ - (u ⬝ᵥ S.Ω₁) • S.Ω₁)
  refine ⟨u - (u ⬝ᵥ S.Ω₀) • S.Ω₀ - (u ⬝ᵥ S.Ω₁) • S.Ω₁, by abel, ?_⟩
  --> ⊢ u ⬝ᵥ u = (u ⬝ᵥ S.Ω₀) ^ 2 + (u ⬝ᵥ S.Ω₁) ^ 2 + (u - (u ⬝ᵥ S.Ω₀) • S.Ω₀ - (u ⬝ᵥ S.Ω₁) • S.Ω₁) ⬝ᵥ (u - (u ⬝ᵥ S.Ω₀) • S.Ω₀ - (u ⬝ᵥ S.Ω₁) • S.Ω₁) ∧ u ⬝ᵥ T3 b c *ᵥ u ≤ … + gap * S.Λ₀ * (u - (u ⬝ᵥ S.Ω₀) • S.Ω₀ - (u ⬝ᵥ S.Ω₁) • S.Ω₁) ⬝ᵥ (u - (u ⬝ᵥ S.Ω₀) • S.Ω₀ - (u ⬝ᵥ S.Ω₁) • S.Ω₁)
  simp only [mulVec_sub, mulVec_smul, S.eig₀, S.eig₁, sub_dotProduct, dotProduct_sub, smul_dotProduct, dotProduct_smul,
    smul_eq_mul, S.unit₀, S.unit₁, o1, o2, sym S.Ω₀, sym S.Ω₁, dotProduct_comm S.Ω₀ u, dotProduct_comm S.Ω₁ u] at this ⊢
  --> this : u ⬝ᵥ T3 b c *ᵥ u - u ⬝ᵥ S.Ω₀ * (S.Λ₀ * u ⬝ᵥ S.Ω₀) - u ⬝ᵥ S.Ω₁ * (S.Λ₁ * u ⬝ᵥ S.Ω₁) - u ⬝ᵥ S.Ω₀ * (S.Λ₀ * (u ⬝ᵥ S.Ω₀ - u ⬝ᵥ S.Ω₀ * 1 - u ⬝ᵥ S.Ω₁ * 0)) - u ⬝ᵥ S.Ω₁ * (S.Λ₁ * (u ⬝ᵥ S.Ω₁ - u ⬝ᵥ S.Ω₀ * 0 - u ⬝ᵥ S.Ω₁ * 1)) ≤ gap * S.Λ₀ * (u ⬝ᵥ u - u ⬝ᵥ S.Ω₀ * u ⬝ᵥ S.Ω₀ - u ⬝ᵥ S.Ω₁ * u ⬝ᵥ S.Ω₁ - u ⬝ᵥ S.Ω₀ * (u ⬝ᵥ S.Ω₀ - u ⬝ᵥ S.Ω₀ * 1 - u ⬝ᵥ S.Ω₁ * 0) - u ⬝ᵥ S.Ω₁ * (u ⬝ᵥ S.Ω₁ - u ⬝ᵥ S.Ω₀ * 0 - u ⬝ᵥ S.Ω₁ * 1))
  --> ⊢ (long)
  exact ⟨by ring, by linarith⟩

/-- A symmetry maps each of the two eigenvectors to a multiple of itself. -/
theorem symm_eigen (hgs : gap + split < 1) {t : Layer b c → Layer b c} (ht : t.Bijective)
    (hs : Symm (layerW w0 B0 b c) (layerV B0 b c) t) (hf : ∀ σ, t (layerFlip σ) = layerFlip (t σ)) :
    ∃ k : ℝ, ∀ o : Layer b c → ℝ, ∑ σ, S.Ω₀ σ * o σ * S.Ω₁ σ = k * ∑ σ, S.Ω₀ σ * o (t σ) * S.Ω₁ σ := …  -- left out, as it's much like another proof

def spin0 [NeZero b] [NeZero c] (σ : Layer b c) : ℝ := sp (σ 0 0)

/-- The magnetisation at one site. -/
def m0 [NeZero b] [NeZero c] : ℝ := ∑ σ, S.Ω₀ σ * spin0 σ * S.Ω₁ σ

theorem m_eq [NeZero b] [NeZero c] (hgs : gap + split < 1) (h : S.m ≠ 0) : S.m = m0 S := …  -- left out, as it's much like another proof

theorem abs_elem_le {o : Layer b c → ℝ} (ho : ∀ σ, |o σ| ≤ 1) : |∑ σ, S.Ω₀ σ * o σ * S.Ω₁ σ| ≤ 1 := …  -- left out, as it's much like another proof

/-- First-order perturbation theory for an odd field `t * o`. -/
theorem field_bound {o : Layer b c → ℝ} (ho : ∀ σ, |o σ| ≤ 1) (hodd : ∀ σ, o (layerFlip σ) = -o σ) {κ t : ℝ}
    (g0 : 0 ≤ gap) (g1 : gap ≤ 1) (κ0 : 0 ≤ κ) (κ1 : κ ≤ 1) (ht : t = (1 - gap) / 4 * κ) (u : Layer b c → ℝ) :
    u ⬝ᵥ T3 b c *ᵥ u ≤ S.Λ₀ * Real.exp (t * (|∑ σ, S.Ω₀ σ * o σ * S.Ω₁ σ| + 3 * κ)) * ∑ σ, u σ ^ 2 * Real.exp (-(t * o σ)) := …  -- left out, as it's much like another proof

variable {S}

theorem Near.op (h : Near P n η S) : Op (Tn P b c ^ n) (1 + 2 * η) := (op_outer S.unit₀ S.unit₁ (orth01 S)).add h.nuc₁.op

-- Left out here: 138 repetitive declarations (m0_sq, double, exp_sub_one_le, …, twoPoint_rotate).
end
noncomputable section
open Matrix
variable {a b c n k : ℕ} {P h η gap split : ℝ}
variable [NeZero n] [NeZero b] [NeZero c]

theorem Near.widen {S : TwoState (2 * n) c gap split} (h : Near P b η S) :
    |twoPoint spin0 (Tn P b c ^ n) - twoPoint spin0 (Tn P c (2 * b) ^ n)| ≤ 2 * η := by
  rw [twoPoint_comm (b := c), twoPoint_rotate, twoPoint_rotate, ← trace_sub, ← sub_mul, ← mul_one (2 * η)]
  --> ⊢ |((Tn P (2 * n) c ^ b - Tn P (2 * n) c ^ (2 * b)) * diagonal fun σ => sp (σ 0 0) * sp (σ (half n) 0)).trace| ≤ 2 * η * 1
  exact h.nuc₂ _ 1 zero_le_one (op_diagonal fun σ => (abs_mul ..).trans_le (mul_le_one₀ (abs_sp_le _) (abs_nonneg _) (abs_sp_le _)))

/-! ### The cubic torus -/

def wField (h : ℝ) (s : Fin 3) : ℝ := w0 s * Real.exp (h * sp s)

def Zh (h : ℝ) (a b c : ℕ) : ℝ := Z1 (layerW (wField h) B0 b c) (layerV B0 b c) a

theorem sum_tor [NeZero a] (h : ℝ) (F : (Fin a → Layer a a) → ℝ) :
    ∑ σ, ringW (layerW (wField h) B0 a a) (layerV B0 a a) a σ * F σ =
      ∑ σ, torW a σ * Real.exp (h * ∑ x, sp (σ x)) * F fun i j k => σ ![i.val, j.val, k.val] := …  -- left out, as it's much like another proof

theorem wField_zero : wField 0 = w0 := by ext s; simp [wField]

theorem Z3_eq_tor (a : ℕ) [NeZero a] : Z3 a a a = ∑ σ, torW a σ := by
  simpa [wField_zero, Z3, Z1] using sum_tor (a := a) 0 1

theorem twoPoint_le (hk : 2 * k + 2 ≤ n) :
    twoPoint spin0 (Tn P (2 * n) (2 * n) ^ n) ≤ Problem.magnetisation k ^ 2 * (Tn P (2 * n) (2 * n) ^ (2 * n)).trace := by
  rw [twoPoint_eq_corr, Tn_pow, trace_smul, ← Z3_eq_trace (Nat.pos_of_neZero _), Z3_eq_tor, div_eq_inv_mul, smul_eq_mul,
    mul_left_comm, Nat.cast_mul, Nat.cast_ofNat, corr, ← wField_zero, sum_tor]
  --> ⊢ (Real.exp (2 * ↑n * (2 * ↑n) * (2 * ↑n) * P))⁻¹ * ∑ σ, torW (2 * n) σ * Real.exp (0 * ∑ x, sp (σ x)) * (spin0 ((fun i j k => σ ![↑↑i, ↑↑j, ↑↑k]) 0) * spin0 ((fun i j k => σ ![↑↑i, ↑↑j, ↑↑k]) (half n))) ≤ (Real.exp (2 * ↑n * (2 * ↑n) * (2 * ↑n) * P))⁻¹ * (Problem.magnetisation k ^ 2 * ∑ σ, torW (2 * n) σ)
  refine mul_le_mul_of_nonneg_left (le_trans (le_of_eq ?_) (tor_corr_le ![n, 0, 0] rfl hk le_rfl)) (by positivity)
  --> ⊢ … = ∑ σ, torW (2 * n) σ * (sp (σ 0) * sp (σ ![↑n, 0, 0]))
  simp [spin0, half, show (![0, 0, 0] : Tor (2 * n)) = 0 by simp]

-- Left out here: 19 repetitive declarations (le_Zh, rp_field, Zh_widen, …, order_near_value).
end
noncomputable section
open Matrix Filter Topology
variable {n k : ℕ} {P η gap split : ℝ}
variable [NeZero n]

theorem bulk_of_ladder {L : ℕ} {u τ pUp pHi err : ℝ} (h : Ladder L u τ pUp) (hL : 0 < L) (hu : 0 ≤ u) (hτ : 0 ≤ τ)
    (small : u + τ ≤ 0.0001) (g0 : 0 ≤ gap) (hg : 1.01 * (u + τ) ≤ gap ^ L) (hs : 2.13 * (u + τ) ≤ L * split)
    (hgs : gap + split < 1) (hp : pUp + 1.01 * (u + τ) / L ^ 3 ≤ pHi) (he : 9.3 * (u + τ) ≤ err) : Bulk L gap split pHi err := by
  have : NeZero L := ⟨hL.ne'⟩
  obtain ⟨P, hP, h⟩ := h
  --> P : ℝ;  hP : P ≤ pUp;  h : ∀ (k : ℕ), Pure P (2 ^ k * L) (u / 32 ^ k) (τ / 32 ^ k)
  have good (j : ℕ) : Good P (2 ^ j * L) (1.01 * (u + τ) * 32⁻¹ ^ j) :=
    ⟨_, _, h j, by positivity, by positivity, le_of_eq (by rw [inv_pow]; /-> j : ℕ  ⊢ 1.01 * (u / 32 ^ j + τ / 32 ^ j) = 1.01 * (u + τ) * (32 ^ j)⁻¹ -/ ring),
      (mul_le_of_le_one_right (by positivity) (pow_le_one₀ (by norm_num) (by norm_num))).trans (by linarith only [small])⟩
  have h0 := good 0
  --> h0 : Good P (2 ^ 0 * L) (1.01 * (u + τ) * 32⁻¹ ^ 0)
  rw [pow_zero, pow_zero, one_mul, mul_one] at h0
  --> h0 : Good P L (1.01 * (u + τ))
  obtain ⟨S, h1⟩ := h0.near (split := split) (.inl rfl) (.inl rfl) 1 (by omega) (by ring) g0 (by simpa using hg)
    (by push_cast; /-> ⊢ 2.1 * (1 * (1.01 * (u + τ))) ≤ ↑L * split -/ linarith only [hs, hu, hτ])
  --> S : TwoState L L gap split;  h1 : Near P L (↑1 * (1.01 * (u + τ))) S
  rw [Nat.cast_one, one_mul] at h1
  --> h1 : Near P L (1.01 * (u + τ)) S
  refine ⟨S, h1.top.trans (Real.exp_le_exp.2 ?_), fun hm => ?_⟩
  --> ⊢ ↑L * ↑L * P + 1.01 * (u + τ) / ↑L ≤ ↑L ^ 2 * pHi
  · grw [← hp, hP]
    --> ⊢ ↑L * ↑L * pUp + 1.01 * (u + τ) / ↑L ≤ ↑L ^ 2 * (pUp + 1.01 * (u + τ) / ↑L ^ 3)
    exact le_of_eq (by field)
  --> hm : 0.9 ≤ S.m  ⊢ |S.m - value| ≤ err
  have h2 := abs_le.1 h1.m0_sq
  --> h2 : -(4.04 * (1.01 * (u + τ))) ≤ twoPoint spin0 (Tn P L L ^ L) - 2 * m0 S ^ 2 ∧ twoPoint spin0 (Tn P L L ^ L) - 2 * m0 S ^ 2 ≤ 4.04 * (1.01 * (u + τ))
  rw [← m_eq S hgs (by linarith only [hm]), ← order] at h2
  --> h2 : -(4.04 * (1.01 * (u + τ))) ≤ order P L - 2 * S.m ^ 2 ∧ order P L - 2 * S.m ^ 2 ≤ 4.04 * (1.01 * (u + τ))
  have h3 := abs_le.1 (order_near_value good)
  --> h3 : -(29.07 * (1.01 * (u + τ))) ≤ order P L - 2 * value ^ 2 ∧ order P L - 2 * value ^ 2 ≤ 29.07 * (1.01 * (u + τ))
  have s0 := add_nonneg hu hτ
  --> s0 : 0 ≤ u + τ
  have s1 := mul_le_mul_of_nonneg_left hm s0
  --> s1 : (u + τ) * 0.9 ≤ (u + τ) * S.m
  have s2 := mul_le_mul_of_nonneg_left small s0
  --> s2 : (u + τ) * (u + τ) ≤ (u + τ) * 1e-4
  have a1 : value ≤ S.m + 9.3 * (u + τ) := le_of_sq_le_sq (by linarith only [h2.2, h3.1, s0, s1, sq_nonneg (u + τ)]) (by linarith only [hm, s0])
  have a2 : S.m - 9.3 * (u + τ) ≤ value := le_of_sq_le_sq (by linarith only [h2.1, h3.2, s0, s1, s2]) value_nonneg
  exact abs_le.2 ⟨by linarith only [a1, he], by linarith only [a2, he]⟩

end

end BC.Value

end

section -- BC.Boot.Main




/-! The certificate of the bootstrap is sound, and gives `Bulk`. -/

namespace BC.Boot

open Real Numerics

variable {i a b c L : ℕ}

def Claim (i : ℕ) : Prop := ∀ a b c, bt_claim i 0 ≤ a → bt_claim i 1 ≤ b → bt_claim i 2 ≤ c → press a b c ≤ P + bt_U i

theorem Claim.fit (h : Claim i) (hf : bt_fit i a b c = 1) : press a b c ≤ P + bt_U i := …  -- left out, as it's much like another proof

theorem press_look {p : ℕ} (h : ∀ j < i, Claim j) (ha : 2 ≤ a) (hb : 3 ≤ b) (hc : 3 ≤ c) : press a b c ≤ P + bt_look i p a b c := …  -- left out, as it's much like another proof

theorem press_rule {e : ℕ} (h : ∀ j < i, Claim j) (he : 2 ≤ e) (ha : e ≤ a) (hb : 3 ≤ b) (hc : 3 ≤ c) (k : ℕ) :
    press a b c ≤ P + bt_rule i a b c e k := …  -- left out, as it's much like another proof

theorem claims (F : Num.Facts) : ∀ i < bt_n, Claim i := …  -- left out, as it's much like another proof

theorem bulk (F : Num.Facts) (h16 : 16 ≤ L) (h64 : L ≤ 64) : Bulk L (bt_gap L) (bt_split L) bt_pHi (bt_err L) := by
  have hF := F.2.1 (L - 16) (by omega)
  --> hF : bt_final (16 + (L - 16)) = 1
  rw [Nat.add_sub_cancel' h16] at hF
  --> hF : bt_final L = 1
  obtain ⟨h0, h1, hu, ht, hg, hp⟩ := (Ne.ite_eq_left_iff one_ne_zero).1 hF
  --> h0 : 0 < bt_eta L;  h1 : bt_eta L ≤ 1e-8;  hu : bt_u L ≤ 0.97 * bt_eta L
  --> ht : ↑L ^ 2 * log (bt_twist L) ≤ 64 * log (2e-2 * bt_eta L);  hg : bt_gap L + bt_split L < 1
  --> hp : bt_seed 9 + bt_eta L / ↑L ^ 3 ≤ bt_pHi
  have cube (n : ℕ) (hn : 3 ≤ n) := press_look (p := bt_cube n) (claims F) (Nat.le_of_succ_le hn) hn hn
  --> cube : ∀ (n : ℕ), 3 ≤ n → press n n n ≤ P + bt_look bt_n (bt_cube n) n n n
  refine Value.bulk_of_ladder (ladder_of (e := 8) (by decide) (by omega) h0 (by linarith) ?_ (cube 8 (by decide)) ?_
    ((P_le (by decide) four_pos (by decide)).trans (press_seed (c := 9) (by decide)))) (by omega) (by positivity) (by positivity)
    (by linarith) (exp_pos _).le ?_ ?_ hg ?_ (by unfold bt_err; /-> ⊢ 9.3 * (0.97001 * bt_eta L + 2e-2 * bt_eta L) ≤ 9.3 * bt_eta L -/ linarith)
  --> ⊢ press L L L ≤ P + 0.97 * bt_eta L / ↑L ^ 3
  · grw [cube L (by omega), ← hu, bt_u, mul_div_cancel_left₀ _ (by positivity)]
  --> ⊢ 2 * (rexp (↑8 ^ 2 * ↑(2 * L) * bt_look bt_n (bt_cube 8) 8 8 8) - 1) ≤ rexp (↑8 ^ 2 * (log (2e-2 * bt_eta L) / ↑L ^ 2))
  · rw [show ((8 : ℕ) ^ 2 * (2 * L : ℕ) : ℝ) = 128 * L by push_cast; ring, ← bt_twist, ← mul_div_assoc]
    --> ⊢ bt_twist L ≤ rexp (↑8 ^ 2 * log (2e-2 * bt_eta L) / ↑L ^ 2)
    exact (le_exp_log _).trans (exp_le_exp.2 ((le_div_iff₀ (by positivity)).2 (by push_cast; /-> ⊢ log (bt_twist L) * ↑L ^ 2 ≤ 8 ^ 2 * log (2e-2 * bt_eta L) -/ linarith)))
  --> ⊢ 1.01 * (0.97001 * bt_eta L + 2e-2 * bt_eta L) ≤ bt_gap L ^ L
  · rw [bt_gap, ← exp_nat_mul, mul_div_cancel₀ _ (by positivity), exp_log h0]
    --> ⊢ 1.01 * (0.97001 * bt_eta L + 2e-2 * bt_eta L) ≤ bt_eta L
    linarith
  --> ⊢ 2.13 * (0.97001 * bt_eta L + 2e-2 * bt_eta L) ≤ ↑L * bt_split L
  · rw [bt_split, mul_div_cancel₀ _ (by positivity)]
    --> ⊢ 2.13 * (0.97001 * bt_eta L + 2e-2 * bt_eta L) ≤ 2.2 * bt_eta L
    linarith
  --> ⊢ bt_seed 9 + 1.01 * (0.97001 * bt_eta L + 2e-2 * bt_eta L) / ↑L ^ 3 ≤ bt_pHi
  · exact le_trans (by gcongr; linarith) hp

-- Left out here: 533 repetitive declarations (of_brackets, Tori, tori_of_rp, …, bounds).
end BC.Boot



theorem final : Scratch.Hand25302.Num.Facts → BC.Cap.Num.Facts → BC.Deriv.Num.Facts → BC.Final.Num.Facts → BC.Small.Num.Facts → BC.Boot.Num.Facts → BC.Plane.Num.Facts → BC.Fast.Num.Facts → Lower (0.93159532969670404016903) :=
  fun h h0 h1 h2 h3 h4 h5 h6 => le_trans h.1 (BC.Final.bounds h0 h1 h2 h3 h4 h5 h6).1

end

theorem main : Facts → Lower (0.93159532969670404016903) :=
  fun h => final (Scratch.Hand25302.Num.ofFacts h) (BC.Cap.Num.ofFacts h) (BC.Deriv.Num.ofFacts h) (BC.Final.Num.ofFacts h) (BC.Small.Num.ofFacts h) (BC.Boot.Num.ofFacts h) (BC.Plane.Num.ofFacts h) (BC.Fast.Num.ofFacts h)
```

## Numerical facts for the upper bound

The proof assumes some finite numerical facts, as the proposition `Facts`, with their definitions in the namespace `Numerics`. They were checked in ball arithmetic by a generated program, which isn't shown.

Some assertions are random. `Passes d` says that those hold for a draw `d` of independent uniform numbers, whose law is `Chance.law`. Of them, `Facts` says only that they hold with probability above 10⁻⁹.

## Proof for the upper bound

What is the same as in the lower bound's proof, or nearly so, is left out.

```lean
-- Left out here: 1214 repetitive declarations (Facts, ofFacts, Facts, …, bounds).
section



theorem final : Scratch.Hand25291.Num.Facts → BC.Cap.Num.Facts → BC.Deriv.Num.Facts → BC.Final.Num.Facts → BC.Small.Num.Facts → BC.Boot.Num.Facts → BC.Plane.Num.Facts → BC.Fast.Num.Facts → Upper (0.93159532969670404042414) :=
  fun h h0 h1 h2 h3 h4 h5 h6 => le_trans (BC.Final.bounds h0 h1 h2 h3 h4 h5 h6).2 h.1

end

theorem main : Facts → Upper (0.93159532969670404042414) :=
  fun h => final (Scratch.Hand25291.Num.ofFacts h) (BC.Cap.Num.ofFacts h) (BC.Deriv.Num.ofFacts h) (BC.Final.Num.ofFacts h) (BC.Small.Num.ofFacts h) (BC.Boot.Num.ofFacts h) (BC.Plane.Num.ofFacts h) (BC.Fast.Num.ofFacts h)
```
